# Turning C₄H₁₀BBe into C₃H₁₀BLiN: bounds proved in Lean

## Problem

I want rigorous lower and upper bounds on the change in the ground-state energy of a model transition state for passing a hydrogen atom from C₃H₈ to CH₂BBe when the charge of C13 rises to 7 and the charge of Be12 falls to 3, in hartree. It keeps its 43 electrons, and no nucleus moves. The number after an element's symbol is that nucleus's place in the list, counted from 1. The Hamiltonian is the nonrelativistic Coulomb one, with fixed point nuclei, and each energy includes their repulsion. The Lean file below gives their positions in bohr. Each energy is the infimum over states of every spin.

## Result

The exact value is between -3353.168 and 3096.852.

## The claim in Lean 4

```lean
import Mathlib

open MeasureTheory

abbrev Space := EuclideanSpace ℝ (Fin 3)

/-- `N` quantum particles: their masses, their potential energy, and a condition on their wave function. -/
structure Particles (N : ℕ) where
  mass : Fin N → ℝ
  potential : (Fin N → Space) → ℝ
  Allowed : ((Fin N → Space) → ℝ) → Prop

def Particles.IsState {N : ℕ} (S : Particles N) (ψ : (Fin N → Space) → ℝ) : Prop :=
  ContDiff ℝ (⊤ : ℕ∞) ψ ∧ HasCompactSupport ψ ∧ S.Allowed ψ ∧ ∫ x, ψ x ^ 2 = 1

noncomputable def kinetic {N : ℕ} (mass : Fin N → ℝ) (ψ : (Fin N → Space) → ℝ)
    (x : Fin N → Space) : ℝ :=
  ∑ i, ∑ k, fderiv ℝ ψ x (Pi.single i (EuclideanSpace.single k 1)) ^ 2 / (2 * mass i)

noncomputable def Particles.energy {N : ℕ} (S : Particles N) (ψ : (Fin N → Space) → ℝ) : ℝ :=
  ∫ x, (kinetic S.mass ψ x + S.potential x * ψ x ^ 2)

noncomputable def Particles.groundEnergy {N : ℕ} (S : Particles N) : ℝ :=
  sInf (S.energy '' {ψ | S.IsState ψ})

/-- The Pauli principle for electrons, of which the first `up` have spin up and the rest spin down. -/
def Pauli {N : ℕ} (up : ℕ) (ψ : (Fin N → Space) → ℝ) : Prop :=
  ∀ i j : Fin N, i ≠ j → (i.val < up ↔ j.val < up) → ∀ x, ψ (x ∘ Equiv.swap i j) = -ψ x

/-- The Coulomb energy of electrons at `x`, among nuclei given as (charge, position). -/
noncomputable def coulomb {N : ℕ} (nuclei : List (ℝ × Space)) (x : Fin N → Space) : ℝ :=
  ∑ i, ((∑ j ∈ Finset.Iio i, 1 / ‖x i - x j‖) - (nuclei.map fun n => n.1 / ‖x i - n.2‖).sum)

/-- The Coulomb repulsion of the nuclei, with each pair counted once. -/
noncomputable def nuclearRepulsion : List (ℝ × Space) → ℝ
  | [] => 0
  | n :: rest => (rest.map fun m => n.1 * m.1 / ‖n.2 - m.2‖).sum + nuclearRepulsion rest

/-- `N` electrons, `up` of them with spin up, among fixed nuclei. -/
noncomputable def molecule (N up : ℕ) (nuclei : List (ℝ × Space)) : Particles N where
  mass _ := 1
  potential x := coulomb nuclei x + nuclearRepulsion nuclei
  Allowed := Pauli up

/-- The same particles, with a further condition on their wave function. -/
def Particles.restrict {N : ℕ} (S : Particles N) (P : ((Fin N → Space) → ℝ) → Prop) : Particles N :=
  { S with Allowed := fun ψ => S.Allowed ψ ∧ P ψ }

/-- The same particles, with `V` added to their potential energy. -/
def Particles.perturb {N : ℕ} (S : Particles N) (V : (Fin N → Space) → ℝ) : Particles N :=
  { S with potential := fun x => S.potential x + V x }

/-- The energy levels, by the min-max principle. They are counted from 0, with multiplicity. -/
noncomputable def Particles.level {N : ℕ} (S : Particles N) (k : ℕ) : ℝ :=
  sInf {E | ∃ ψ : Fin (k + 1) → (Fin N → Space) → ℝ, ∀ c : Fin (k + 1) → ℝ, ∑ a, c a ^ 2 = 1 →
    S.IsState (∑ a, c a • ψ a) ∧ S.energy (∑ a, c a • ψ a) ≤ E}

noncomputable def mean {N : ℕ} (f ψ : (Fin N → Space) → ℝ) : ℝ :=
  ∫ x, f x * ψ x ^ 2

/-- The value of `A` in the ground state, or its least value if there are several: the lower limit of
`A ψ` as the energy of `ψ` tends to the lowest. -/
noncomputable def Particles.groundValue {N : ℕ} (S : Particles N) (A : ((Fin N → Space) → ℝ) → ℝ) : ℝ :=
  sSup {a | ∃ ε > 0, ∀ ψ, S.IsState ψ → S.energy ψ ≤ S.groundEnergy + ε → a ≤ A ψ}

noncomputable def changed : List (ℝ × Space) :=
  [(6, !₂[-0.009, -0.051, -5.689]), (6, !₂[-0.028, -0.866, -2.928]), (6, !₂[0.043, 1.398, -1.151]),
   (1, !₂[-1.641, 1.128, -6.102]), (1, !₂[1.689, 1.028, -6.109]), (1, !₂[-0.061, -1.689, -6.931]),
   (1, !₂[-1.728, -1.977, -2.553]), (1, !₂[1.603, -2.077, -2.56]), (1, !₂[1.743, 2.51, -1.47]),
   (1, !₂[-1.588, 2.61, -1.464]), (1, !₂[0.025, 0.637, 1.282]), (3, !₂[-0.036, 2.069, 5.952]),
   (7, !₂[0.007, -0.125, 3.719]), (5, !₂[0.016, -2.424, 4.888]), (1, !₂[-0.07, 3.786, 7.779]),
   (1, !₂[0.019, -4.249, 6.169])]

noncomputable def nuclei : List (ℝ × Space) :=
  [(6, !₂[-0.009, -0.051, -5.689]), (6, !₂[-0.028, -0.866, -2.928]), (6, !₂[0.043, 1.398, -1.151]),
   (1, !₂[-1.641, 1.128, -6.102]), (1, !₂[1.689, 1.028, -6.109]), (1, !₂[-0.061, -1.689, -6.931]),
   (1, !₂[-1.728, -1.977, -2.553]), (1, !₂[1.603, -2.077, -2.56]), (1, !₂[1.743, 2.51, -1.47]),
   (1, !₂[-1.588, 2.61, -1.464]), (1, !₂[0.025, 0.637, 1.282]), (4, !₂[-0.036, 2.069, 5.952]),
   (6, !₂[0.007, -0.125, 3.719]), (5, !₂[0.016, -2.424, 4.888]), (1, !₂[-0.07, 3.786, 7.779]),
   (1, !₂[0.019, -4.249, 6.169])]

noncomputable def quantity : ℝ :=
  (molecule 43 22 changed).groundEnergy
    - (molecule 43 22 nuclei).groundEnergy

def Claim (bound : ℝ) : Prop :=
  bound ≤ quantity
```

No numerical facts are assumed, so `Facts` below is just `True`.

## Proof

Comments that start with `-->` or `/->` are Lean's own output: what is new in the first goal and its hypotheses before the next tactic, apart from very long entries. In them, … is a subterm that hasn't changed since that goal or hypothesis was last shown.

```lean
set_option maxHeartbeats 2000000
noncomputable section
abbrev X := Fin 43 → Space
def ee (i:Fin 43) (k:Fin 3) : X := Pi.single i (EuclideanSpace.single k 1)
abbrev St := (molecule 43 22 []).IsState
variable {f:X → ℝ}
lemma ii (h:St f) {g:X → ℝ} (c:Continuous g) (z:∀x,f x=0 → g x=0) : Integrable g :=
 c.integrable_of_hasCompactSupport (h.2.1.mono fun x a b => a (z x b))
lemma dc (h:ContDiff ℝ (⊤:ℕ∞) f) (v:X) : Continuous fun x=>fderiv ℝ f x v :=
 (h.continuous_fderiv (by simp)).clm_apply continuous_const
lemma di (h:St f) (v:X) : Integrable fun x=>fderiv ℝ f x v^2 :=
 ((dc h.1 v).pow 2).integrable_of_hasCompactSupport ((h.2.1.fderiv_apply ℝ v).mono fun x a b=>a (by simp_all))
lemma ibp (h:St f) {g:X → ℝ} (c:ContDiff ℝ (⊤:ℕ∞) g) (v:X) :
 ∃u:X → ℝ,Integrable u ∧ ∫x,u x=0 ∧ ∀x,u x=fderiv ℝ g x v*f x^2+2*g x*f x*fderiv ℝ f x v := by
 have a:=c.mul (h.1.mul h.1)
 --> a : ContDiff ℝ ↑⊤ fun x => g x * (f x * f x)
 have e (x) : fderiv ℝ (fun x=>g x*(f x*f x)) x v=fderiv ℝ g x v*f x^2+2*g x*f x*fderiv ℝ f x v := by
  have d:=(h.1.differentiable (by simp) x).hasFDerivAt
  --> d : HasFDerivAt f (fderiv ℝ f x) x
  erw [((c.differentiable (by simp) x).hasFDerivAt.mul (d.mul d)).fderiv]
  --> ⊢ (g x • (f x • fderiv ℝ f x + f x • fderiv ℝ f x) + (f * f) x • fderiv ℝ g x) v = …
  simp;/-> ⊢ g x * (f x * (fderiv ℝ f x) v) + g x * (f x * (fderiv ℝ f x) v) + f x * f x * (fderiv ℝ g x) v = … -/ ring
 have b:=ii h (dc a v) (by intro x z;/-> x : X;  z : f x = 0  ⊢ (fderiv ℝ (fun x => g x * (f x * f x)) x) v = 0 -/ simp [e,z])
 --> b : Integrable (fun x => (fderiv ℝ (fun x => g x * (f x * f x)) x) v) volume
 refine ⟨_,b,?_,e⟩
 --> ⊢ ∫ (x : X), (fderiv ℝ (fun x => g x * (f x * f x)) x) v = 0
 have:=integral_mul_fderiv_eq_neg_fderiv_mul_of_integrable (μ:=volume) (f:=fun _:X=>(1:ℝ)) (g:=fun x=>g x*(f x*f x)) (v:=v) (by simp) (by simpa using b) (by simpa using ii h a.continuous (by intro x z;simp [z])) (by intros;fun_prop) (fun x _=>a.differentiable (by simp) x)
 --> this : ∫ (x : X), 1 * (fderiv ℝ (fun x => g x * (f x * f x)) x) v = -∫ (x : X), (fderiv ℝ (fun x => 1) x) v * (g x * (f x * f x))
 simpa using this
def D (f:X → ℝ) (i) := ∫x,∑k,fderiv ℝ f x (ee i k)^2
lemma hardy (h:St f) (K:ℝ) (hK:0<K) (i) (y:X → Space) (c:ContDiff ℝ (⊤:ℕ∞) y)
 (l:∀x k (t:ℝ),y (x+t•ee i k)=y x+t•EuclideanSpace.single k 1) :
 Integrable (fun x=>1/‖y x‖*f x^2) ∧ ∫x,1/‖y x‖*f x^2  ≤  (D f i+(K^2))/(2*K) := by
 have cf:=h.1.continuous
 --> cf : Continuous f
 have cy:=c.continuous
 --> cy : Continuous y
 let w (e:ℝ) (x) := ‖y x‖^2/√(‖y x‖^2+e)^3*f x^2
 have key (e:ℝ) (p:0<e) : ∫⁻x,ENNReal.ofReal (w e x)  ≤  .ofReal ((D f i+(K^2))/(2*K)) := by
  let q (x) := √(‖y x‖^2+e)
  have qp (x) : 0<q x := by dsimp [q];/-> ⊢ 0 < √(‖y x‖ ^ 2 + e) -/ positivity
  have qc:ContDiff ℝ (⊤:ℕ∞) q := ((c.norm_sq ℝ).add contDiff_const).sqrt fun x=>by positivity
  have gc (k) : ContDiff ℝ (⊤:ℕ∞) fun x=>y x k/q x := (contDiff_euclidean.1 c k).div qc fun x=>(qp x).ne'
  have gd (k x) : fderiv ℝ (fun x=>y x k/q x) x (ee i k)=1/q x-y x k^2/q x^3 := by
   rw [←((gc k).differentiable (by simp) x).lineDeriv_eq_fderiv]
   --> ⊢ lineDeriv ℝ (fun x => (y x).ofLp k / q x) x (ee i k) = 1 / q x - (y x).ofLp k ^ 2 / q x ^ 3
   have t:=hasDerivAt_id' (0:ℝ)
   --> t : HasDerivAt (fun x => x) 1 0
   have a:=(t.const_add (y x k)).fun_div ((((t.smul_const (EuclideanSpace.single k (1:ℝ))).const_add (y x)).norm_sq.add_const e).sqrt (by positivity)) (by positivity)
   --> a : HasDerivAt (fun y_1 => ((y x).ofLp k + y_1) / √(‖y x + y_1 • EuclideanSpace.single k 1‖ ^ 2 + e)) ((1 * √(‖y x + 0 • EuclideanSpace.single k 1‖ ^ 2 + e) - ((y x).ofLp k + 0) * (2 * inner ℝ (y x + 0 • EuclideanSpace.single k 1) (1 • EuclideanSpace.single k 1) / (2 * √(‖y x + 0 • EuclideanSpace.single k 1‖ ^ 2 + e)))) / √(‖y x + 0 • EuclideanSpace.single k 1‖ ^ 2 + e) ^ 2) 0
   refine Eq.trans ?_ (a.deriv.trans ?_)
   --> ⊢ … = deriv (fun y_1 => ((y x).ofLp k + y_1) / √(‖y x + y_1 • EuclideanSpace.single k 1‖ ^ 2 + e)) 0
   · simp [lineDeriv,q,l]
   --> ⊢ (1 * √(‖y x + 0 • EuclideanSpace.single k 1‖ ^ 2 + e) - ((y x).ofLp k + 0) * (2 * inner ℝ (y x + 0 • EuclideanSpace.single k 1) (1 • EuclideanSpace.single k 1) / (2 * √(‖y x + 0 • EuclideanSpace.single k 1‖ ^ 2 + e)))) / √(‖y x + 0 • EuclideanSpace.single k 1‖ ^ 2 + e) ^ 2 = …
   · simp [q,EuclideanSpace.inner_single_right];/-> ⊢ (√(‖y x‖ ^ 2 + e) - (y x).ofLp k * (2 * (y x).ofLp k / (2 * √(‖y x‖ ^ 2 + e)))) / √(‖y x‖ ^ 2 + e) ^ 2 = (√(‖y x‖ ^ 2 + e))⁻¹ - (y x).ofLp k ^ 2 / √(‖y x‖ ^ 2 + e) ^ 3 -/ field_simp
  choose u ui uz ue using fun k=>ibp h (gc k) (ee i k)
  --> u : Fin 3 → X → ℝ;  ui : ∀ (k : Fin 3), Integrable (u k) volume
  --> uz : ∀ (k : Fin 3), ∫ (x : X), u k x = 0
  --> ue : ∀ (k : Fin 3) (x : X), u k x = (fderiv ℝ (fun x => (y x).ofLp k / q x) x) (ee i k) * f x ^ 2 + 2 * ((y x).ofLp k / q x) * f x * (fderiv ℝ f x) (ee i k)
  have wi:Integrable (w e) := ii h (((cy.norm.pow 2).div (qc.continuous.pow 3) fun x=>(pow_pos (qp x) 3).ne').mul (cf.pow 2)) (by intro x z;/-> x : X;  z : f x = 0  ⊢ w e x = 0 -/ simp [w,z])
  rw [←ofReal_integral_eq_lintegral_ofReal wi (.of_forall fun x=>by dsimp [w];/-> x : X  ⊢ 0 ≤ ‖y x‖ ^ 2 / √(‖y x‖ ^ 2 + e) ^ 3 * f x ^ 2 -/ positivity)]
  --> ⊢ ENNReal.ofReal (∫ (x : X), w e x) ≤ ENNReal.ofReal ((D f i + K ^ 2) / (2 * K))
  apply ENNReal.ofReal_le_ofReal
  --> ⊢ ∫ (x : X), w e x ≤ (D f i + K ^ 2) / (2 * K)
  have a:=integrable_finset_sum Finset.univ fun k _=>di h (ee i k)
  --> a : Integrable (fun a => ∑ i_1, (fderiv ℝ f a) (ee i i_1) ^ 2) volume
  have b:=(ii h (g:=fun x=>f x^2) (cf.pow 2) (by simp)).const_mul (K^2)
  --> b : Integrable (fun x => K ^ 2 * f x ^ 2) volume
  have d:=(integrable_finset_sum Finset.univ fun k _=>ui k).const_mul K
  --> d : Integrable (fun x => K * ∑ i, u i x) volume
  have m:=integral_mono (wi.const_mul (2*K)) ((a.add b).add d) (fun x=>by
   --> x : X
   --> ⊢ 2 * K * w e x ≤ (((fun a => ∑ i_1, (fderiv ℝ f a) (ee i i_1) ^ 2) + fun x => K ^ 2 * f x ^ 2) + fun x => K * ∑ i, u i x) x
   have n:‖y x‖^2/q x^2 ≤ 1 := by
    rw [div_le_one (pow_pos (qp x) 2),Real.sq_sqrt (by positivity)];/-> ⊢ ‖y x‖ ^ 2 ≤ ‖y x‖ ^ 2 + e -/ linarith
   have:=qp x
   --> this : 0 < q x
   have m:=mul_le_mul_of_nonneg_right n (show 0 ≤ ((K^2)+3*K/q x)*f x^2 by positivity)
   --> m : ‖y x‖ ^ 2 / q x ^ 2 * ((K ^ 2 + 3 * K / q x) * f x ^ 2) ≤ 1 * ((K ^ 2 + 3 * K / q x) * f x ^ 2)
   have s (k) := sq_nonneg (fderiv ℝ f x (ee i k)+K*y x k/q x*f x)
   --> s : ∀ (k : Fin 3), 0 ≤ ((fderiv ℝ f x) (ee i k) + K * (y x).ofLp k / q x * f x) ^ 2
   change (2*K)*(‖y x‖^2/q x^3*f x^2) ≤ _
   --> ⊢ 2 * K * (‖y x‖ ^ 2 / q x ^ 3 * f x ^ 2) ≤ …
   simp only [Pi.add_apply,ue,gd,EuclideanSpace.real_norm_sq_eq,Fin.sum_univ_three] at m ⊢
   --> m : ((y x).ofLp 0 ^ 2 + (y x).ofLp 1 ^ 2 + (y x).ofLp 2 ^ 2) / q x ^ 2 * ((K ^ 2 + 3 * K / q x) * f x ^ 2) ≤ …
   --> ⊢ (long)
   linear_combination m+s 0+s 1+s 2)
  --> m : ∫ (x : X), 2 * K * w e x ≤ ∫ (x : X), (((fun a => ∑ i_1, (fderiv ℝ f a) (ee i i_1) ^ 2) + fun x => K ^ 2 * f x ^ 2) + fun x => K * ∑ i, u i x) x
  rw [integral_add' (a.add b) d,integral_add' a b] at m
  --> m : ∫ (x : X), 2 * K * w e x ≤ ((∫ (a : X), …) + ∫ (a : X), K ^ 2 * f a ^ 2) + ∫ (a : X), K * ∑ i, u i a
  simp only [integral_const_mul,h.2.2.2,integral_finset_sum _ fun k _=>ui k,uz,Finset.sum_const_zero] at m
  --> m : 2 * K * ∫ (a : X), w e a ≤ (∫ (a : X), ∑ i_1, (fderiv ℝ f a) (ee i i_1) ^ 2) + K ^ 2 * 1 + K * 0
  rw [le_div_iff₀ (by positivity)];unfold D;/-> ⊢ (∫ (x : X), w e x) * (2 * K) ≤ (∫ (x : X), ∑ k, (fderiv ℝ f x) (ee i k) ^ 2) + K ^ 2 -/ linarith
 have t (x) : Filter.Tendsto (fun n:ℕ=>w (1/(n+1)) x) .atTop (nhds (1/‖y x‖*f x^2)) := by
  by_cases z:‖y x‖=0
  --> z : ‖y x‖ = 0
  · simp [w,z]
  --> z : ¬‖y x‖ = 0
  have a:ContinuousAt (fun e=>w e x) 0 := by dsimp [w];/-> ⊢ ContinuousAt (fun e => ‖y x‖ ^ 2 / √(‖y x‖ ^ 2 + e) ^ 3 * f x ^ 2) 0 -/ fun_prop (disch:=positivity)
  have b:w 0 x=1/‖y x‖*f x^2 := by simp only [w,add_zero,Real.sqrt_sq (norm_nonneg _)];/-> ⊢ ‖y x‖ ^ 2 / ‖y x‖ ^ 3 * f x ^ 2 = 1 / ‖y x‖ * f x ^ 2 -/ field_simp
  exact b ▸ a.tendsto.comp tendsto_one_div_add_atTop_nhds_zero_nat
 have a:=(lintegral_liminf_le (μ:=volume) (u:=Filter.atTop) (f:=fun (n:ℕ) x=>ENNReal.ofReal (w (1/(n+1)) x)) (by intro n;dsimp [w];fun_prop)).trans (Filter.liminf_le_of_frequently_le' (.of_forall fun n=>key _ (by positivity)))
 --> a : ∫⁻ (a : X), Filter.liminf (fun i => ENNReal.ofReal (w (1 / (↑i + 1)) a)) Filter.atTop ≤ ENNReal.ofReal ((D f i + K ^ 2) / (2 * K))
 simp only [fun x=>(ENNReal.tendsto_ofReal (t x)).liminf_eq] at a
 --> a : ∫⁻ (a : X), ENNReal.ofReal (1 / ‖y a‖ * f a ^ 2) ≤ ENNReal.ofReal ((D f i + K ^ 2) / (2 * K))
 have p:0≤ᵐ[volume] fun x=>1/‖y x‖*f x^2 := .of_forall fun x=>by dsimp;/-> x : X  ⊢ 0 ≤ 1 / ‖y x‖ * f x ^ 2 -/ positivity
 have b:Integrable fun x=>1/‖y x‖*f x^2 := ⟨Measurable.aestronglyMeasurable (by fun_prop),(hasFiniteIntegral_iff_ofReal p).2 (a.trans_lt ENNReal.ofReal_lt_top)⟩
 rw [←ofReal_integral_eq_lintegral_ofReal b p] at a
 --> a : ENNReal.ofReal (∫ (x : X), 1 / ‖y x‖ * f x ^ 2) ≤ ENNReal.ofReal ((D f i + K ^ 2) / (2 * K))
 exact ⟨b,(ENNReal.ofReal_le_ofReal_iff (by unfold D;positivity)).1 a⟩

def T (f:X → ℝ) := (∑i,D f i)/2
def aa (l:List (ℝ×Space)) (f:X → ℝ) (x:X) := (∑i,(l.map fun n=>n.1/‖x i-n.2‖).sum)*f x^2
def A (f:X → ℝ) (c:Space) := ∫x:X,∑i,1/‖x i-c‖*f x^2
lemma ab (h:St f) (K:ℝ) (p:0<K) (c) : Integrable (fun x:X=>∑i,1/‖x i-c‖*f x^2) ∧ A f c ≤ T f/K+43*K/2 := by
 have a (i) := hardy h K p i (fun x=>x i-c) (by fun_prop) (by intros;simp [ee];/-> i : Fin 43;  x✝ : X;  k✝ : Fin 3  ⊢ x✝ i + t✝ • EuclideanSpace.single k✝ 1 - c = x✝ i - c + t✝ • EuclideanSpace.single k✝ 1 -/ abel)
 --> a : ∀ (i : Fin 43), Integrable (fun x => 1 / ‖x i - c‖ * f x ^ 2) volume ∧ ∫ (x : X), 1 / ‖x i - c‖ * f x ^ 2 ≤ (D f i + K ^ 2) / (2 * K)
 refine ⟨integrable_finset_sum _ fun i _=>(a i).1,?_⟩
 --> ⊢ A f c ≤ T f / K + 43 * K / 2
 rw [A,integral_finset_sum _ fun i _=>(a i).1]
 --> ⊢ ∑ i, ∫ (a : X), 1 / ‖a i - c‖ * f a ^ 2 ≤ T f / K + 43 * K / 2
 refine (Finset.sum_le_sum fun i _=>(a i).2).trans_eq ?_
 --> ⊢ ∑ i, (D f i + K ^ 2) / (2 * K) = T f / K + 43 * K / 2
 simp [←Finset.sum_div,Finset.sum_add_distrib,T];/-> ⊢ (∑ x, D f x + 43 * K ^ 2) / (2 * K) = (∑ x, D f x) / 2 / K + 43 * K / 2 -/ field_simp
lemma al (h:St f) (l) : Integrable (aa l f) ∧ ∫x,aa l f x=(l.map fun n=>n.1*A f n.2).sum := by
 induction l with
 --> ⊢ Integrable (aa [] f) volume ∧ ∫ (x : X), aa [] f x = (List.map (fun n => n.1 * A f n.2) []).sum
 | nil => unfold aa;/-> ⊢ Integrable (fun x => (∑ i, (List.map (fun n => n.1 / ‖x i - n.2‖) []).sum) * f x ^ 2) volume ∧ ∫ (x : X), (∑ i, (List.map (fun n => n.1 / ‖x i - n.2‖) []).sum) * f x ^ 2 = … -/ simp
 | cons n l r =>
  --> n : ℝ × Space
  --> r : Integrable (aa l f) volume ∧ ∫ (x : X), aa l f x = (List.map (fun n => n.1 * A f n.2) l).sum
  --> ⊢ Integrable (aa (n :: l) f) volume ∧ ∫ (x : X), aa (n :: l) f x = (List.map (fun n => n.1 * A f n.2) (n :: l)).sum
  have e:aa (n::l) f=fun x=>n.1*(∑i,1/‖x i-n.2‖*f x^2)+aa l f x := by
   ext x;/-> x : X  ⊢ aa (n :: l) f x = n.1 * ∑ i, 1 / ‖x i - n.2‖ * f x ^ 2 + aa l f x -/ simp [aa,Finset.sum_add_distrib,add_mul,Finset.sum_mul,Finset.mul_sum,div_eq_mul_inv,mul_assoc]
  have a:=(ab h 1 one_pos n.2).1.const_mul n.1
  --> a : Integrable (fun x => n.1 * ∑ i, 1 / ‖x i - n.2‖ * f x ^ 2) volume
  rw [e,integral_add a r.1,r.2,integral_const_mul]
  --> ⊢ Integrable (fun x => n.1 * ∑ i, 1 / ‖x i - n.2‖ * f x ^ 2 + aa l f x) volume ∧ (n.1 * ∫ (a : X), ∑ i, 1 / ‖a i - n.2‖ * f a ^ 2) + (List.map (fun n => n.1 * A f n.2) l).sum = …
  exact ⟨a.add r.1,rfl⟩
def U (f:X → ℝ) := ∫x:X,∑i,∑j∈Finset.Iio i,1/‖x i-x j‖*f x^2
lemma en (h:St f) (l) : (molecule 43 22 l).energy f=T f+U f-(l.map fun n=>n.1*A f n.2).sum+nuclearRepulsion l := by
 have d (i) := integrable_finset_sum Finset.univ fun k _=>di h (ee i k)
 --> d : ∀ (i : Fin 43), Integrable (fun a => ∑ i_1, (fderiv ℝ f a) (ee i i_1) ^ 2) volume
 have a:=(integrable_finset_sum Finset.univ fun i _=>d i).div_const 2
 --> a : Integrable (fun x => (∑ i, ∑ i_1, (fderiv ℝ f x) (ee i i_1) ^ 2) / 2) volume
 have b:=integrable_finset_sum Finset.univ fun i _=>integrable_finset_sum (Finset.Iio i) fun j m=>(hardy h 1 one_pos i (fun x=>x i-x j) (by fun_prop) (by intros;simp [ee,(Finset.mem_Iio.1 m).ne];abel)).1
 --> b : Integrable (fun a => ∑ i, ∑ i_1 < i, 1 / ‖a i - a i_1‖ * f a ^ 2) volume
 have c:=al h l
 --> c : Integrable (aa l f) volume ∧ ∫ (x : X), aa l f x = (List.map (fun n => n.1 * A f n.2) l).sum
 have r:=(ii h (g:=fun x=>f x^2) (h.1.continuous.pow 2) (by simp)).const_mul (nuclearRepulsion l)
 --> r : Integrable (fun x => nuclearRepulsion l * f x ^ 2) volume
 have e:=integral_add' ((a.add b).sub c.1) r
 --> e : ∫ (a : X), (((fun x => (∑ i, ∑ i_1, (fderiv ℝ f x) (ee i i_1) ^ 2) / 2) + fun a => ∑ i, ∑ i_1 < i, 1 / ‖a i - a i_1‖ * f a ^ 2) - aa l f + fun x => nuclearRepulsion l * f x ^ 2) a = (∫ (a : X), (((fun x => (∑ i, ∑ i_1, (fderiv ℝ f x) (ee i i_1) ^ 2) / 2) + fun a => ∑ i, ∑ i_1 < i, 1 / ‖a i - a i_1‖ * f a ^ 2) - aa l f) a) + ∫ (a : X), nuclearRepulsion l * f a ^ 2
 rw [integral_sub' (a.add b) c.1,integral_add' a b,c.2,integral_const_mul,h.2.2.2,mul_one,integral_div,integral_finset_sum _ fun i _=>d i] at e
 --> e : … = ((∑ i, ∫ (a : X), ∑ i_1, (fderiv ℝ f a) (ee i i_1) ^ 2) / 2 + ∫ (a : X), …) - (List.map (fun n => n.1 * A f n.2) l).sum + nuclearRepulsion l
 refine Eq.trans (integral_congr_ae (.of_forall fun x=>?_)) e
 --> x : Fin 43 → Space
 --> ⊢ (fun x => kinetic (molecule 43 22 l).mass f x + (molecule 43 22 l).potential x * f x ^ 2) x = (((fun x => (∑ i, ∑ i_1, (fderiv ℝ f x) (ee i i_1) ^ 2) / 2) + fun a => ∑ i, ∑ i_1 < i, 1 / ‖a i - a i_1‖ * f a ^ 2) - aa l f + fun x => nuclearRepulsion l * f x ^ 2) x
 simp only [molecule,kinetic,coulomb,aa,ee,Pi.add_apply,Pi.sub_apply,←Finset.sum_div,←Finset.sum_mul,Finset.sum_sub_distrib];ring
lemma ex : ∃f,St f := by
 let p:X:=fun i=>EuclideanSpace.single 0 (i.val:ℝ)
 let b:ContDiffBump (0:Space):=⟨50,51,by norm_num,by norm_num⟩
 obtain ⟨g,e⟩:∃g:X → ℝ,g=fun x=>(∏i,b (x i))*(Matrix.vandermonde fun i=>x i 0).det := ⟨_,rfl⟩
 have c:ContDiff ℝ (⊤:ℕ∞) g := by
  simp only [e,Matrix.det_vandermonde]
  --> ⊢ ContDiff ℝ ↑⊤ fun x => (∏ i, ↑b (x i)) * ∏ i, ∏ j > i, ((x j).ofLp 0 - (x i).ofLp 0)
  exact (contDiff_prod fun i _=>b.contDiff.comp (by fun_prop)).mul (contDiff_prod fun i _=>contDiff_prod fun j _=>by fun_prop)
 have k:HasCompactSupport g := by
  rw [e];apply HasCompactSupport.mul_right
  --> ⊢ HasCompactSupport fun x => ∏ i, ↑b (x i)
  refine .intro (isCompact_univ_pi fun _=>b.hasCompactSupport) fun x n=>?_
  --> x : X;  n : x ∉ Set.univ.pi fun x => tsupport ↑b  ⊢ ∏ i, ↑b (x i) = 0
  obtain ⟨i,z⟩:=not_forall.1 (mt Set.mem_univ_pi.2 n)
  --> i : Fin 43;  z : x i ∉ tsupport ↑b
  exact Finset.prod_eq_zero (Finset.mem_univ i) (image_eq_zero_of_notMem_tsupport z)
 have n:g p≠0 := by
  rw [e]
  --> ⊢ (fun x => (∏ i, ↑b (x i)) * (Matrix.vandermonde fun i => (x i).ofLp 0).det) p ≠ 0
  refine mul_ne_zero (Finset.prod_ne_zero_iff.2 fun i _=>?_) (Matrix.det_vandermonde_ne_zero_iff.2 fun i j=>by simp [p,Fin.ext_iff])
  --> i : Fin 43;  x✝ : i ∈ Finset.univ  ⊢ ↑b (p i) ≠ 0
  rw [b.one_of_mem_closedBall (by simp [p,b] <;> omega)];/-> ⊢ 1 ≠ 0 -/ simp
 have z:0<∫x,g x^2 := Continuous.integral_pos_of_hasCompactSupport_nonneg_nonzero (x:=p) (c.continuous.pow 2) (k.mono (by intro x;simp)) (fun x=>sq_nonneg _) (pow_ne_zero 2 n)
 refine ⟨fun x=>g x*(√(∫x,g x^2))⁻¹,c.mul contDiff_const,k.mul_right,fun i j n _ x=>?_,?_⟩
 --> i j : Fin 43;  n : i ≠ j;  x✝ : ↑i < 22 ↔ ↑j < 22;  x : Fin 43 → Space
 --> ⊢ (fun x => g x * (√(∫ (x : X), g x ^ 2))⁻¹) (x ∘ ⇑(Equiv.swap i j)) = -(fun x => g x * (√(∫ (x : X), g x ^ 2))⁻¹) x
 · have:g (x∘Equiv.swap i j)= -g x := by
    have d:=Matrix.det_permute (Equiv.swap i j) (Matrix.vandermonde fun i=>x i 0)
    --> d : ((Matrix.vandermonde fun i => (x i).ofLp 0).submatrix (⇑(Equiv.swap i j)) id).det = ↑↑(Equiv.Perm.sign (Equiv.swap i j)) * (Matrix.vandermonde fun i => (x i).ofLp 0).det
    have v:(Matrix.vandermonde fun k=>x (Equiv.swap i j k) 0)=(Matrix.vandermonde fun i=>x i 0).submatrix (Equiv.swap i j) id := rfl
    simp only [e,Function.comp_apply]
    --> ⊢ (∏ x_1, ↑b (x ((Equiv.swap i j) x_1))) * (Matrix.vandermonde fun i_1 => (x ((Equiv.swap i j) i_1)).ofLp 0).det = -((∏ i, ↑b (x i)) * (Matrix.vandermonde fun i => (x i).ofLp 0).det)
    rw [v,d,Equiv.prod_comp (Equiv.swap i j) fun i=>b (x i)];/-> ⊢ (∏ i, ↑b (x i)) * (↑↑(Equiv.Perm.sign (Equiv.swap i j)) * …) = -((∏ i, ↑b (x i)) * (Matrix.vandermonde fun i => (x i).ofLp 0).det) -/ simp [n]
   simp only [this,neg_mul]
 --> ⊢ ∫ (x : Fin 43 → Space), (fun x => g x * (√(∫ (x : X), g x ^ 2))⁻¹) x ^ 2 = 1
 · simp only [mul_pow,integral_mul_const,inv_pow,Real.sq_sqrt z.le,mul_inv_cancel₀ z.ne']
lemma sc (h:St f) (s:ℝ) (p:0<s) : ∃g,St g ∧ T g+U g=s^2*T f+s*U f := by
 obtain ⟨c,e⟩:∃c:ℝ,∀u:X → ℝ,∫x,c^2*u (s•x)=∫x,u x := by
  refine ⟨√(s^Module.finrank ℝ X),fun u=>?_⟩
  --> u : X → ℝ  ⊢ ∫ (x : X), √(s ^ Module.finrank ℝ X) ^ 2 * u (s • x) = ∫ (x : X), u x
  rw [integral_const_mul,Measure.integral_comp_smul_of_nonneg volume u s (hR:=p.le),Real.sq_sqrt (by positivity),smul_eq_mul,mul_inv_cancel_left₀ (by positivity)]
 let g (x:X):=c*f (s•x)
 have d (x v) : fderiv ℝ g x v=c*s*fderiv ℝ f (s•x) v := by
  erw [(((h.1.differentiable (by simp) _).hasFDerivAt.comp x ((hasFDerivAt_id x).const_smul s)).const_mul c).fderiv]
  --> ⊢ (c • fderiv ℝ f ((s • id) x) ∘SL (s • ContinuousLinearMap.id ℝ X)) v = c * s * (fderiv ℝ f (s • x)) v
  simp [mul_assoc]
 have a (i) : D g i=s^2*D f i := by
  symm;rw [D,←e,←integral_const_mul,D];congr 1;ext x;simp only [d,Fin.sum_univ_three];/-> x : X  ⊢ s ^ 2 * (c ^ 2 * ((fderiv ℝ f (s • x)) (ee i 0) ^ 2 + (fderiv ℝ f (s • x)) (ee i 1) ^ 2 + (fderiv ℝ f (s • x)) (ee i 2) ^ 2)) = (c * s * (fderiv ℝ f (s • x)) (ee i 0)) ^ 2 + (c * s * (fderiv ℝ f (s • x)) (ee i 1)) ^ 2 + (c * s * (fderiv ℝ f (s • x)) (ee i 2)) ^ 2 -/ ring
 have b:U g=s*U f := by
  symm;rw [U,←e,←integral_const_mul,U];congr 1;ext x;simp only [Finset.mul_sum]
  --> x : X
  --> ⊢ ∑ x_1, ∑ i < x_1, s * (c ^ 2 * (1 / ‖(s • x) x_1 - (s • x) i‖ * f (s • x) ^ 2)) = ∑ i, ∑ j < i, 1 / ‖x i - x j‖ * g x ^ 2
  refine Finset.sum_congr rfl fun i _=>Finset.sum_congr rfl fun j _=>?_
  --> i : Fin 43;  x✝¹ : i ∈ Finset.univ;  j : Fin 43;  x✝ : j ∈ Finset.Iio i
  --> ⊢ s * (c ^ 2 * (1 / ‖(s • x) i - (s • x) j‖ * f (s • x) ^ 2)) = 1 / ‖x i - x j‖ * g x ^ 2
  simp only [g,Pi.smul_apply,←smul_sub,norm_smul,Real.norm_of_nonneg p.le];/-> ⊢ s * (c ^ 2 * (1 / (s * ‖x i - x j‖) * f (s • x) ^ 2)) = 1 / ‖x i - x j‖ * (c * f (s • x)) ^ 2 -/ field_simp
 refine ⟨g,⟨contDiff_const.mul (h.1.comp (by fun_prop)),(h.2.1.comp_smul p.ne').mul_left,fun i j n m x=>?_,?_⟩,?_⟩
 --> i j : Fin 43;  n : i ≠ j;  m : ↑i < 22 ↔ ↑j < 22;  x : Fin 43 → Space
 --> ⊢ g (x ∘ ⇑(Equiv.swap i j)) = -g x
 · exact (congrArg (c*·) (h.2.2.1 i j n m (s•x))).trans (mul_neg _ _)
 --> ⊢ ∫ (x : Fin 43 → Space), g x ^ 2 = 1
 · simp only [g,mul_pow];/-> ⊢ ∫ (x : Fin 43 → Space), c ^ 2 * f (s • x) ^ 2 = 1 -/ exact (e fun x=>f x^2).trans h.2.2.2
 --> ⊢ T g + U g = s ^ 2 * T f + s * U f
 · simp only [T,a,b,←Finset.mul_sum];/-> ⊢ (s ^ 2 * ∑ i, D f i) / 2 + s * U f = s ^ 2 * ((∑ i, D f i) / 2) + s * U f -/ ring
lemma sm : ∃g,St g ∧ T g+U g<0.001 := by
 obtain ⟨f,h⟩:=ex
 --> f : (Fin 43 → Space) → ℝ;  h : St f
 have c:Continuous fun s:ℝ=>s^2*T f+s*U f := by fun_prop
 obtain ⟨s,p,q⟩:=((c.tendsto 0).eventually_lt_const (u:=0.001) (by norm_num)).exists_gt
 --> s : ℝ;  p : 0 < s;  q : s ^ 2 * T f + s * U f < 1e-3
 obtain ⟨g,a,b⟩:=sc h s p
 --> g : (Fin 43 → Space) → ℝ;  a : St g;  b : T g + U g = s ^ 2 * T f + s * U f
 exact ⟨g,a,b.trans_lt q⟩
abbrev M := molecule 43 22
lemma lo (l b) (h:∀f,St f → b ≤ (M l).energy f) : b ≤ (M l).groundEnergy :=
 le_csInf (Set.Nonempty.image _ ex) (by rintro _ ⟨f,a,rfl⟩;/-> f : (Fin 43 → Space) → ℝ;  a : f ∈ {ψ | (M l).IsState ψ}  ⊢ b ≤ (M l).energy f -/ exact h f a)
lemma ap (f c) : 0 ≤ A f c := by unfold A;/-> ⊢ 0 ≤ ∫ (x : X), ∑ i, 1 / ‖x i - c‖ * f x ^ 2 -/ positivity
lemma up (f) : 0 ≤ U f := by unfold U;/-> ⊢ 0 ≤ ∫ (x : X), ∑ i, ∑ j < i, 1 / ‖x i - x j‖ * f x ^ 2 -/ positivity
lemma nd (a b c d e f:ℝ) : ‖(!₂[a,b,c]:Space)-!₂[d,e,f]‖=√((a-d)^2+(b-e)^2+(c-f)^2) := by
 simp [EuclideanSpace.norm_eq,Fin.sum_univ_three]
lemma iv (r a b q:ℝ) (e:r=√q) (h:0 ≤ b ∧ a^2 ≤ q⁻¹ ∧ q⁻¹ ≤ b^2) : a ≤ r⁻¹ ∧ r⁻¹ ≤ b := by
 rw [e,←Real.sqrt_inv];/-> ⊢ a ≤ √q⁻¹ ∧ √q⁻¹ ≤ b -/ exact ⟨Real.le_sqrt_of_sq_le h.2.1,Real.sqrt_le_iff.2 ⟨h.1,h.2.2⟩⟩
lemma rr : 0.8412 ≤ nuclearRepulsion changed-nuclearRepulsion nuclei ∧ nuclearRepulsion changed-nuclearRepulsion nuclei ≤ 0.8432 := by
 have := iv ‖(!₂[-0.009, -0.051, -5.689]:Space)-!₂[-0.036, 2.069, 5.952]‖ 0.0845120 0.0845140 _ (nd ..) (by norm_num)
 obtain ⟨_,_⟩:=this
 have := iv ‖(!₂[-0.009, -0.051, -5.689]:Space)-!₂[0.007, -0.125, 3.719]‖ 0.1062881 0.1062901 _ (nd ..) (by norm_num)
 obtain ⟨_,_⟩:=this
 have := iv ‖(!₂[-0.028, -0.866, -2.928]:Space)-!₂[-0.036, 2.069, 5.952]‖ 0.1069226 0.1069246 _ (nd ..) (by norm_num)
 obtain ⟨_,_⟩:=this
 have := iv ‖(!₂[-0.028, -0.866, -2.928]:Space)-!₂[0.007, -0.125, 3.719]‖ 0.1495146 0.1495166 _ (nd ..) (by norm_num)
 obtain ⟨_,_⟩:=this
 have := iv ‖(!₂[0.043, 1.398, -1.151]:Space)-!₂[-0.036, 2.069, 5.952]‖ 0.1401520 0.1401540 _ (nd ..) (by norm_num)
 … (48 more lines like those above)
 obtain ⟨_,_⟩:=this
 simp only [changed,nuclei,nuclearRepulsion,List.map_cons,List.map_nil,List.sum_cons,List.sum_nil,div_eq_mul_inv]
 constructor <;> linarith
lemma bchanged : (M changed).groundEnergy-nuclearRepulsion changed+nuclearRepulsion nuclei-3096.001 ≤ (M nuclei).groundEnergy := by
 have g (f) (h:St f) : (M changed).groundEnergy ≤ (M changed).energy f := by
  refine csInf_le ⟨nuclearRepulsion changed-40000,?_⟩ ⟨f,h,rfl⟩
  --> ⊢ nuclearRepulsion changed - 40000 ∈ lowerBounds ((M changed).energy '' {ψ | (M changed).IsState ψ})
  rintro _ ⟨f,h,rfl⟩
  --> h✝ : St f✝;  h : f ∈ {ψ | (M changed).IsState ψ}
  --> ⊢ nuclearRepulsion changed - 40000 ≤ (M changed).energy f
  have a:=fun c=>(ab h 43 (by norm_num) c).2
  --> a : ∀ (c : Space), A f c ≤ T f / 43 + 43 * 43 / 2
  rw [en h];simp only [changed,nuclei,List.map_cons,List.map_nil,List.sum_cons,List.sum_nil];linarith [up f,a !₂[-0.009, -0.051, -5.689],a !₂[-0.028, -0.866, -2.928],a !₂[0.043, 1.398, -1.151],a !₂[-1.641, 1.128, -6.102],a !₂[1.689, 1.028, -6.109],a !₂[-0.061, -1.689, -6.931],a !₂[-1.728, -1.977, -2.553],a !₂[1.603, -2.077, -2.56],a !₂[1.743, 2.51, -1.47],a !₂[-1.588, 2.61, -1.464],a !₂[0.025, 0.637, 1.282],a !₂[-0.036, 2.069, 5.952],a !₂[0.007, -0.125, 3.719],a !₂[0.016, -2.424, 4.888],a !₂[-0.07, 3.786, 7.779],a !₂[0.019, -4.249, 6.169]]
 have u:(M changed).groundEnergy ≤ nuclearRepulsion changed+0.001 := by
  obtain ⟨f,h,z⟩:=sm
  --> f : (Fin 43 → Space) → ℝ;  h : St f;  z : T f + U f < 1e-3
  apply (g f h).trans
  --> ⊢ (M changed).energy f ≤ nuclearRepulsion changed + 1e-3
  rw [en h];simp only [changed,nuclei,List.map_cons,List.map_nil,List.sum_cons,List.sum_nil];linarith [ap f !₂[-0.009, -0.051, -5.689],ap f !₂[-0.028, -0.866, -2.928],ap f !₂[0.043, 1.398, -1.151],ap f !₂[-1.641, 1.128, -6.102],ap f !₂[1.689, 1.028, -6.109],ap f !₂[-0.061, -1.689, -6.931],ap f !₂[-1.728, -1.977, -2.553],ap f !₂[1.603, -2.077, -2.56],ap f !₂[1.743, 2.51, -1.47],ap f !₂[-1.588, 2.61, -1.464],ap f !₂[0.025, 0.637, 1.282],ap f !₂[-0.036, 2.069, 5.952],ap f !₂[0.007, -0.125, 3.719],ap f !₂[0.016, -2.424, 4.888],ap f !₂[-0.07, 3.786, 7.779],ap f !₂[0.019, -4.249, 6.169]]
 refine lo _ _ fun f h=>?_
 --> f : (Fin 43 → Space) → ℝ;  h : St f
 --> ⊢ (M changed).groundEnergy - nuclearRepulsion changed + nuclearRepulsion nuclei - 3096.001 ≤ (M nuclei).energy f
 have a:=fun c=>(ab h 72 (by norm_num) c).2
 --> a : ∀ (c : Space), A f c ≤ T f / 72 + 43 * 72 / 2
 have v:=g f h
 --> v : (M changed).groundEnergy ≤ (M changed).energy f
 revert u v
 --> ⊢ (M changed).groundEnergy ≤ nuclearRepulsion changed + 1e-3 → (M changed).groundEnergy ≤ (M changed).energy f → …
 rw [en h,en h];simp only [changed,nuclei,List.map_cons,List.map_nil,List.sum_cons,List.sum_nil];intro u v
 linarith [up f,a !₂[-0.009, -0.051, -5.689],a !₂[-0.028, -0.866, -2.928],a !₂[0.043, 1.398, -1.151],a !₂[-1.641, 1.128, -6.102],a !₂[1.689, 1.028, -6.109],a !₂[-0.061, -1.689, -6.931],a !₂[-1.728, -1.977, -2.553],a !₂[1.603, -2.077, -2.56],a !₂[1.743, 2.51, -1.47],a !₂[-1.588, 2.61, -1.464],a !₂[0.025, 0.637, 1.282],a !₂[-0.036, 2.069, 5.952],a !₂[0.007, -0.125, 3.719],a !₂[0.016, -2.424, 4.888],a !₂[-0.07, 3.786, 7.779],a !₂[0.019, -4.249, 6.169],ap f !₂[-0.009, -0.051, -5.689],ap f !₂[-0.028, -0.866, -2.928],ap f !₂[0.043, 1.398, -1.151],ap f !₂[-1.641, 1.128, -6.102],ap f !₂[1.689, 1.028, -6.109],ap f !₂[-0.061, -1.689, -6.931],ap f !₂[-1.728, -1.977, -2.553],ap f !₂[1.603, -2.077, -2.56],ap f !₂[1.743, 2.51, -1.47],ap f !₂[-1.588, 2.61, -1.464],ap f !₂[0.025, 0.637, 1.282],ap f !₂[-0.036, 2.069, 5.952],ap f !₂[0.007, -0.125, 3.719],ap f !₂[0.016, -2.424, 4.888],ap f !₂[-0.07, 3.786, 7.779],ap f !₂[0.019, -4.249, 6.169]]
lemma bnuclei : (M nuclei).groundEnergy-nuclearRepulsion nuclei+nuclearRepulsion changed-3354.001 ≤ (M changed).groundEnergy := …  -- left out, as it's much like another proof
theorem main : Facts → Claim (-3353.168) ∧ ¬Claim (3096.852) := by
 intro _
 --> a✝ : Facts
 unfold Claim quantity
 --> ⊢ -3353.168 ≤ (molecule 43 22 changed).groundEnergy - (molecule 43 22 nuclei).groundEnergy ∧ ¬3096.852 ≤ (molecule 43 22 changed).groundEnergy - (molecule 43 22 nuclei).groundEnergy
 have a:=bchanged
 --> a : (M changed).groundEnergy - nuclearRepulsion changed + nuclearRepulsion nuclei - 3096.001 ≤ (M nuclei).groundEnergy
 have b:=bnuclei
 --> b : (M nuclei).groundEnergy - nuclearRepulsion nuclei + nuclearRepulsion changed - 3354.001 ≤ (M changed).groundEnergy
 unfold M at a b
 --> a : (molecule 43 22 changed).groundEnergy - nuclearRepulsion changed + nuclearRepulsion nuclei - 3096.001 ≤ (molecule 43 22 nuclei).groundEnergy
 --> b : (molecule 43 22 nuclei).groundEnergy - nuclearRepulsion nuclei + nuclearRepulsion changed - 3354.001 ≤ (molecule 43 22 changed).groundEnergy
 constructor <;> linarith [rr.1,rr.2]
```
